# Energy of a chain of 5 units of nylon 6 (C₃₀H₅₇N₅O₅): bounds proved in Lean

## Problem

I want rigorous lower and upper bounds on the ground-state energy of a chain of 5 units of nylon 6 (C₃₀H₅₇N₅O₅), in hartree. It has 312 electrons, whose total spin is free. The Hamiltonian is the nonrelativistic Coulomb one, with fixed point nuclei, and the energy includes their repulsion. The Lean file below gives their positions in bohr.

## Result

The exact value is between -4209 and -1757. The bounds differ by 58% of the size of the lower one.

## The claim in Lean 4

```lean
import Mathlib

open MeasureTheory

abbrev Space := EuclideanSpace ℝ (Fin 3)

/-- `N` quantum particles: their masses, their potential energy, and a condition on their wave function. -/
structure Particles (N : ℕ) where
  mass : Fin N → ℝ
  potential : (Fin N → Space) → ℝ
  Allowed : ((Fin N → Space) → ℝ) → Prop

def Particles.IsState {N : ℕ} (S : Particles N) (ψ : (Fin N → Space) → ℝ) : Prop :=
  ContDiff ℝ (⊤ : ℕ∞) ψ ∧ HasCompactSupport ψ ∧ S.Allowed ψ ∧ ∫ x, ψ x ^ 2 = 1

noncomputable def kinetic {N : ℕ} (mass : Fin N → ℝ) (ψ : (Fin N → Space) → ℝ)
    (x : Fin N → Space) : ℝ :=
  ∑ i, ∑ k, fderiv ℝ ψ x (Pi.single i (EuclideanSpace.single k 1)) ^ 2 / (2 * mass i)

noncomputable def Particles.energy {N : ℕ} (S : Particles N) (ψ : (Fin N → Space) → ℝ) : ℝ :=
  ∫ x, (kinetic S.mass ψ x + S.potential x * ψ x ^ 2)

noncomputable def Particles.groundEnergy {N : ℕ} (S : Particles N) : ℝ :=
  sInf (S.energy '' {ψ | S.IsState ψ})

/-- The Pauli principle for electrons, of which the first `up` have spin up and the rest spin down. -/
def Pauli {N : ℕ} (up : ℕ) (ψ : (Fin N → Space) → ℝ) : Prop :=
  ∀ i j : Fin N, i ≠ j → (i.val < up ↔ j.val < up) → ∀ x, ψ (x ∘ Equiv.swap i j) = -ψ x

/-- The Coulomb energy of electrons at `x`, among nuclei given as (charge, position). -/
noncomputable def coulomb {N : ℕ} (nuclei : List (ℝ × Space)) (x : Fin N → Space) : ℝ :=
  ∑ i, ((∑ j ∈ Finset.Iio i, 1 / ‖x i - x j‖) - (nuclei.map fun n => n.1 / ‖x i - n.2‖).sum)

/-- The Coulomb repulsion of the nuclei, with each pair counted once. -/
noncomputable def nuclearRepulsion : List (ℝ × Space) → ℝ
  | [] => 0
  | n :: rest => (rest.map fun m => n.1 * m.1 / ‖n.2 - m.2‖).sum + nuclearRepulsion rest

/-- `N` electrons, `up` of them with spin up, among fixed nuclei. -/
noncomputable def molecule (N up : ℕ) (nuclei : List (ℝ × Space)) : Particles N where
  mass _ := 1
  potential x := coulomb nuclei x + nuclearRepulsion nuclei
  Allowed := Pauli up

/-- The same particles, with a further condition on their wave function. -/
def Particles.restrict {N : ℕ} (S : Particles N) (P : ((Fin N → Space) → ℝ) → Prop) : Particles N :=
  { S with Allowed := fun ψ => S.Allowed ψ ∧ P ψ }

/-- The same particles, with `V` added to their potential energy. -/
def Particles.perturb {N : ℕ} (S : Particles N) (V : (Fin N → Space) → ℝ) : Particles N :=
  { S with potential := fun x => S.potential x + V x }

/-- The energy levels, by the min-max principle. They are counted from 0, with multiplicity. -/
noncomputable def Particles.level {N : ℕ} (S : Particles N) (k : ℕ) : ℝ :=
  sInf {E | ∃ ψ : Fin (k + 1) → (Fin N → Space) → ℝ, ∀ c : Fin (k + 1) → ℝ, ∑ a, c a ^ 2 = 1 →
    S.IsState (∑ a, c a • ψ a) ∧ S.energy (∑ a, c a • ψ a) ≤ E}

noncomputable def mean {N : ℕ} (f ψ : (Fin N → Space) → ℝ) : ℝ :=
  ∫ x, f x * ψ x ^ 2

/-- The value of `A` in the ground state, or its least value if there are several: the lower limit of
`A ψ` as the energy of `ψ` tends to the lowest. -/
noncomputable def Particles.groundValue {N : ℕ} (S : Particles N) (A : ((Fin N → Space) → ℝ) → ℝ) : ℝ :=
  sSup {a | ∃ ε > 0, ∀ ψ, S.IsState ψ → S.energy ψ ≤ S.groundEnergy + ε → a ≤ A ψ}

noncomputable def nuclei : List (ℝ × Space) :=
  [(7, !₂[-0.998, 6.65, -30.073]), (6, !₂[-0.517, 5.96, -27.448]), (6, !₂[-0.467, 3.087, -27.163]),
   (6, !₂[0.263, 2.207, -24.502]), (6, !₂[-1.64, 2.994, -22.465]), (6, !₂[-0.995, 1.878, -19.878]),
   (6, !₂[-1.627, -0.913, -19.646]), (8, !₂[-2.8, -2.106, -21.246]), (7, !₂[-0.789, -1.95, -17.399]),
   (6, !₂[-0.997, -4.645, -16.952]), (6, !₂[-0.873, -5.315, -14.146]), (6, !₂[1.728, -4.807, -12.981]),
   (6, !₂[1.998, -5.839, -10.291]), (6, !₂[0.226, -4.578, -8.39]), (6, !₂[0.711, -5.466, -5.705]),
   (8, !₂[2.344, -7.005, -5.134]), (7, !₂[-0.885, -4.35, -3.974]), (6, !₂[-0.729, -4.897, -1.296]),
   (6, !₂[1.376, -3.387, -0.019]), (6, !₂[1.413, -3.862, 2.831]), (6, !₂[3.681, -2.674, 4.188]),
   … (24 more lines like those above)
   (1, !₂[-3.981, -3.735, 23.877]), (1, !₂[1.467, -2.102, 25.032]), (1, !₂[-1.31, -0.646, 26.225]),
   (1, !₂[0.584, -3.532, 29.46])]

noncomputable def quantity : ℝ :=
  (molecule 312 156 nuclei).groundEnergy

def Claim (bound : ℝ) : Prop :=
  bound ≤ quantity
```

## Numerical facts

These assertions were checked in ball arithmetic. The proof assumes them, as the proposition `Facts` about exact real numbers, with their definitions in the namespace `Numerics`. A body of `...` stands for an array in the certificate.

```python
# Left out here: 63 repetitive lines, which define qm_gauss_derivative, qm_gauss_coefficient, qm_boys_down, qm_hermite_coulomb, qm_expansion, qm_product, qm_overlap, qm_slopes, qm_triple.

def Z(a: Nat) -> Real:
    return real(7) if a == 0 else real(6) if a == 1 else real(6) if a == 2 else real(6) if a == 3 else real(6) if a == 4 else real(6) if a == 5 else real(6) if a == 6 else real(8) if a == 7 else real(7) if a == 8 else real(6) if a == 9 else real(6) if a == 10 else real(6) if a == 11 else real(6) if a == 12 else real(6) if a == 13 else real(6) if a == 14 else real(8) if a == 15 else real(7) if a == 16 else real(6) if a == 17 else real(6) if a == 18 else real(6) if a == 19 else real(6) if a == 20 else real(6) if a == 21 else real(6) if a == 22 else real(8) if a == 23 else real(7) if a == 24 else real(6) if a == 25 else real(6) if a == 26 else real(6) if a == 27 else real(6) if a == 28 else real(6) if a == 29 else real(6) if a == 30 else real(8) if a == 31 else real(7) if a == 32 else real(6) if a == 33 else real(6) if a == 34 else real(6) if a == 35 else real(6) if a == 36 else real(6) if a == 37 else real(6) if a == 38 else real(8) if a == 39 else real(1) if a == 40 else real(1) if a == 41 else real(1) if a == 42 else real(1) if a == 43 else real(1) if a == 44 else real(1) if a == 45 else real(1) if a == 46 else real(1) if a == 47 else real(1) if a == 48 else real(1) if a == 49 else real(1) if a == 50 else real(1) if a == 51 else real(1) if a == 52 else real(1) if a == 53 else real(1) if a == 54 else real(1) if a == 55 else real(1) if a == 56 else real(1) if a == 57 else real(1) if a == 58 else real(1) if a == 59 else real(1) if a == 60 else real(1) if a == 61 else real(1) if a == 62 else real(1) if a == 63 else real(1) if a == 64 else real(1) if a == 65 else real(1) if a == 66 else real(1) if a == 67 else real(1) if a == 68 else real(1) if a == 69 else real(1) if a == 70 else real(1) if a == 71 else real(1) if a == 72 else real(1) if a == 73 else real(1) if a == 74 else real(1) if a == 75 else real(1) if a == 76 else real(1) if a == 77 else real(1) if a == 78 else real(1) if a == 79 else real(1) if a == 80 else real(1) if a == 81 else real(1) if a == 82 else real(1) if a == 83 else real(1) if a == 84 else real(1) if a == 85 else real(1) if a == 86 else real(1) if a == 87 else real(1) if a == 88 else real(1) if a == 89 else real(1) if a == 90 else real(1) if a == 91 else real(1) if a == 92 else real(1) if a == 93 else real(1) if a == 94 else real(1) if a == 95 else real(1) if a == 96 else real(0)
# Left out here: 2 repetitive lines, which define X.

@table(97,97)
def ds(a: Nat, b: Nat) -> Real:
    return 0 if a == b else sqrt(sum((X(a,k)-X(b,k))**2 for k in range(3)))
def nr(i: Nat) -> Real:
    return sum(sum(Z(a)*Z(b)/sqrt(sum((X(a,k)-X(b,k))**2 for k in range(3))) for b in range(a)) for a in range(97))
assert all(0 < Z(a) for a in range(97))

bits = 128
def par(i: Nat, a: Nat) -> Real: ...
def gl(i: Nat) -> Real: ...
def be(a: Nat) -> Real:
    return par(0,a)
def vv(a: Nat) -> Real:
    return par(1,a)
def cc(a: Nat) -> Real:
    return par(2,a)
def ea(a: Nat) -> Real:
    return par(4,a)
def de(a: Nat) -> Real:
    return par(5,a)
def qq(a: Nat) -> Real:
    return par(7,a)
def aa(a: Nat) -> Real:
    return cc(a)*(qq(a)-be(a)/2)
def bo(a: Nat, n: Nat) -> Real:
    return -(qq(a)/(real(n)+1))**2/2
def ba(a: Nat) -> Real:
    return ea(a)+cc(a)*(be(a)**2/8+bo(a,4))
def nu(a: Nat) -> Real:
    return 1/sqrt(gl(0)+vv(a))
def ka(a: Nat, l: Nat, j: Nat) -> Real:
    return qq(a)/(real(j)+real(l)+1)
def cf(a: Nat, l: Nat, j: Nat, i: Nat) -> Real:
    return sqrt(qq(a))/(real(j)+real(l)+1)*(2*ka(a,l,j))**(l+1)*sqrt(factorial(j)/factorial(j+2*l+1))*((-1)**i*choose(j+(2*l+1),i+(2*l+1))/factorial(i))*(2*ka(a,l,j))**i
def nm(a: Nat, l: Nat, j: Nat) -> Real:
    return sum(sum(cf(a,l,j,i)*cf(a,l,j,k)*(factorial(2*l+i+k+2)/(2*ka(a,l,j)+be(a))**(2*l+i+k+2+1)) for k in range(j+1)) for i in range(j+1))
def ch(a: Nat, b: Nat, j: Nat) -> Real:
    return exp(-(be(b)*(real(j)/40 if j == 240 else max(real(j)/40,ds(a,b)-(real(j)+1)/40))))
assert all(0 < be(a) and 0 < vv(a) and 0 < cc(a) and 0 < ea(a) and 0 < de(a) and 0 < qq(a) and 0 < aa(a) and 0 < ba(a) for a in range(97))
assert 0 < gl(0)
assert all(all(sum(cc(b)*ch(a,b,j) for b in range(97)) <= 1 for j in range(241)) for a in range(97))
assert all(all(sum(ea(b)*ch(a,b,j) for b in range(97)) <= gl(1) for j in range(241)) for a in range(97))
assert all(all(Z(a)*(1-erf(nu(a)*(real(j)/200))) <= (0 if j == 1600 else exp(-(be(a)*((real(j)+1)/200))))*(aa(a)+ba(a)*(real(j)/200))+Z(a)*de(a)*(real(j)/200) for j in range(1601)) for a in range(97))
def mu(a: Nat, b: Nat) -> Real:
    return 1/sqrt(vv(a)+vv(b))
def cs(i: Nat) -> Real:
    return nr(0)-312*(1/sqrt(2*pi*gl(0)))-sum(sum(Z(a)*(2*mu(a,b)/sqrt(pi)*boys(0,mu(a,b)**2*ds(a,b)**2))*Z(b) for b in range(97)) for a in range(97))/2
def el(i: Nat) -> Real:
    return -gl(1)-sum(Z(a)*de(a) for a in range(97))
def tra(i: Nat) -> Real:
    return sum(sum(sum(sum(cc(a)*(bo(a,4)-bo(a,j+l))*nm(a,l,j) for j in range(4-l)) for k in range(2*l+1)) for l in range(4)) for a in range(97))
assert -4209 <= show(2*(156*el(0)-tra(0))+cs(0))

bits = 128
def bas(p: Nat, k: Nat) -> Real: ...
def co(i: Nat, p: Nat) -> Real: ...
@table(260,260)
def ee(p: Nat, q: Nat) -> Real:
    return bas(p,0)+bas(q,0)
@table(260,260,3)
def cen(p: Nat, q: Nat, k: Nat) -> Real:
    return (bas(p,0)*bas(p,k+1)+bas(q,0)*bas(q,k+1))/ee(p,q)
@table(260,260)
def ov(p: Nat, q: Nat) -> Real:
    return prod(qm_overlap(bas(p,0),bas(p,j+1),0,bas(q,0),bas(q,j+1),0) for j in range(3))
@table(260,260)
def kk(p: Nat, q: Nat) -> Real:
    return prod(qm_product(bas(p,0),bas(p,j+1),0,bas(q,0),bas(q,j+1),0,0) for j in range(3))
@table(260,260)
def hh(p: Nat, q: Nat) -> Real:
    return sum(prod((qm_slopes(bas(p,0),bas(p,j+1),0,bas(q,0),bas(q,j+1),0) if j == k else qm_overlap(bas(p,0),bas(p,j+1),0,bas(q,0),bas(q,j+1),0)) for j in range(3))/2 for k in range(3))-sum(Z(a)*(2*pi/ee(p,q)*kk(p,q)*boys(0,ee(p,q)*sum((cen(p,q,k)-X(a,k))**2 for k in range(3)))) for a in range(97))
@table(156,260)
def sc(i: Nat, p: Nat) -> Real:
    return sum(ov(p,q)*co(i,q) for q in range(260))
@table(156,156)
def ww(i: Nat, j: Nat) -> Real:
    return sum(co(j,p)*sc(i,p) for p in range(260))-sum(ww(k,j)*ww(k,i)/ww(k,k) for k in range(i))
@table(156,260)
def uu(i: Nat, p: Nat) -> Real:
    return (co(i,p)-sum(ww(k,i)/sqrt(ww(k,k))*uu(k,p) for k in range(i)))/sqrt(ww(i,i))
@table(260,260)
def pp(p: Nat, q: Nat) -> Real:
    return sum(uu(i,p)*uu(i,q) for i in range(156))
@table(260,260)
def ke(p: Nat, q: Nat) -> Real:
    return kk(p,q)/ee(p,q)
@table(260,260)
def th(p: Nat, q: Nat) -> Real:
    return 0.00000001/ke(p,q)
def dd(p: Nat, q: Nat, r: Nat, s: Nat) -> Real:
    return 4*pp(p,q)*pp(r,s)-2*pp(p,s)*pp(q,r)
def bb(p: Nat, q: Nat, r: Nat, s: Nat) -> Real:
    return sqrt(pi/(ee(p,q)+ee(r,s)))*boys(0,ee(p,q)*ee(r,s)/(ee(p,q)+ee(r,s))*sum((cen(p,q,k)-cen(r,s,k))**2 for k in range(3)))
@table(260)
def mm(p: Nat) -> Real:
    return sqrt(pp(p,p)+0.0001)
@table(260,260)
def wg(p: Nat, q: Nat) -> Real:
    return mm(p)*mm(q)*abs(ke(p,q))
@table(1)
def ws(i: Nat) -> Real:
    return sum(sum(wg(r,s) for s in range(260)) for r in range(260))
@table(260,260)
def tg(p: Nat, q: Nat) -> Real:
    return 0.00000001/wg(p,q)
def tt(p: Nat, q: Nat, r: Nat, s: Nat) -> Real:
    return 12*wg(p,q)*wg(r,s) if wg(r,s) < tg(p,q) else dd(p,q,r,s)*ke(p,q)*ke(r,s)*bb(p,q,r,s)
@table(260,260)
def rowb(p: Nat, q: Nat) -> Real:
    return 12*wg(p,q)*ws(0) if wg(p,q) < 0.0000001 else sum(sum(tt(p,q,r,s) for s in range(260)) for r in range(260))
assert all(0.25 < bas(p,0) for p in range(260))
assert all(0 < ww(i,i) for i in range(156))
assert show(nr(0)+sum(sum((pp(p,q)+pp(p,q))*hh(p,q) for q in range(260)) for p in range(260))+sum(sum(rowb(p,q) for q in range(260)) for p in range(260))*pi**2) < -1757
assert all(all(abs(pp(p,q)) <= mm(p)*mm(q) for q in range(260)) for p in range(260))
```

The certificate's arrays, by value or by size: bas: 260 × 4; co: 156 × 260; par: 8 × 97; gl = [0.14986587990066866, 1.2738055676198505].

The calls to `show` printed:

```text
[-4208.775129793785958340561 +/- 4.73e-22]
[-1757.964075317811962696559 +/- 3.68e-22]
```

## Proof

Comments that start with `-->` or `/->` are Lean's own output: what is new in the first goal and its hypotheses before the next tactic, apart from very long entries. In them, … is a subterm that hasn't changed since that goal or hypothesis was last shown.

```lean
-- Left out here: 1301 repetitive declarations (Config, unit, unitOf, …, pos).
section
open QM Numerics MeasureTheory Finset Real
noncomputable section
abbrev mol := molecule 312 156 (nucleiOf 97 Z X)
lemma nre : nuclearRepulsion (nucleiOf 97 Z X)=nr 0 := by rw [nuclearRepulsion_nucleiOf];/-> ⊢ ∑ a ∈ range 97, ∑ b ∈ range a, Z a * Z b / √(∑ k ∈ range 3, (X a k - X b k) ^ 2) = nr 0 -/ rfl
lemma dse (a b):‖pos a-pos b‖=ds a b := by
 by_cases h:a=b <;> simp [ds,h,pos,EuclideanSpace.norm_eq,Fin.sum_univ_three,sum_range_succ]
end
end

-- Module A
section
open QM Numerics MeasureTheory Finset Real
noncomputable section
lemma grid (n:ℕ) {r d:ℝ} (h:0≤r) (hd:0<d):∃j<n+1,(j:ℝ)/ d≤r ∧ (j≠n→ r≤(j+1)/ d) := by
 refine ⟨min n ⌊r*d⌋₊,by omega,?_,fun k=>?_⟩
 --> ⊢ ↑(min n ⌊r * d⌋₊) / d ≤ r
 · rw [div_le_iff₀ hd];/-> ⊢ ↑(min n ⌊r * d⌋₊) ≤ r * d -/ exact (Nat.le_floor_iff (by positivity)).1 (min_le_right _ _)
 --> k : min n ⌊r * d⌋₊ ≠ n  ⊢ r ≤ (↑(min n ⌊r * d⌋₊) + 1) / d
 rw [le_div_iff₀ hd,min_eq_right (by omega)];/-> ⊢ r * d ≤ ↑⌊r * d⌋₊ + 1 -/ exact (Nat.lt_floor_add_one _).le
lemma erfm {a b:ℝ} (h:0≤a) (k:a≤b):Numerics.erf a≤Numerics.erf b := by
 refine mul_le_mul_of_nonneg_left ?_ (by positivity)
 exact intervalIntegral.integral_mono_interval le_rfl h k (.of_forall fun _=>(exp_pos _).le) (Continuous.intervalIntegrable (by fun_prop) _ _)
lemma gam (n:ℕ) {k:ℝ} (h:0<k):∫r in Set.Ioi (0:ℝ),r^n*rexp (-(k*r))=n.factorial/k^(n+1) := by
 have:=integral_rpow_mul_exp_neg_mul_Ioi (a:=n+1) (by positivity) h
 rw [Real.Gamma_nat_eq_factorial,add_sub_cancel_right,←Nat.cast_succ] at this
 simp only [rpow_natCast] at this
 rw [this];simp [div_eq_inv_mul]
lemma gami (n:ℕ) {k:ℝ} (h:0<k):Integrable (fun r=>r^n*rexp (-(k*r))) (volume.restrict (Set.Ioi 0)) :=
 .of_integral_ne_zero (by rw [gam n h];/-> ⊢ ↑n.factorial / k ^ (n + 1) ≠ 0 -/ positivity)
def loc (b q:ℝ) (c:Space) (u:Space→ℝ) (x:Space) := rexp (-(b*‖x-c‖))*(∑k,pd (unit k) u x*pd (unit k) u x/2+(-(q-b/2)/‖x-c‖-b^2/8-bohrLevel q 4)*(u x*u x))
lemma atom {b q:ℝ} (hb:0<b) (hq:0<q) (c:Space) {u} (hu:Test u): Integrable (loc b q c u) ∧ 0≤(∫x,loc b q c u x)+∑s∈hydrogenShells 4,(bohrLevel q 4-bohrLevel q (s.2.2+s.1))*(∫x,hydrogenState q s (x-c)*rexp (-(b/2*‖x-c‖))*u x)^2 := by
 have b2:0<b/2:=by positivity
 have tu:Trial u:=by fun_prop
 have te:Trial fun x:Space=>rexp (-(b*‖x-c‖)):=by fun_prop (disch:=assumption)
 have re:=te.rapid
 --> re : Rapid fun x => rexp (-(b * ‖x - c‖))
 let f:=fun x=>rexp (-(b/2*‖x-c‖))*u x
 have tf:Trial f:=by unfold f;/-> ⊢ Trial fun x => rexp (-(b / 2 * ‖x - c‖)) * u x -/ fun_prop (disch:=assumption)
 have H:=tf.le_form₁ (by fun_prop) (fun s hs=>by have:=trial_hydrogenState hq hs;exact Trial.weight (by fun_prop)) (fun g hg=>hydrogen_shells hq c 4 hg)
 --> H : (bohrLevel q 4 * ∫ (x : Space), f x ^ 2) - ∑ a ∈ hydrogenShells 4, (bohrLevel q 4 - bohrLevel q (a.2.2 + a.1)) * (∫ (x : Space), hydrogenState q a (x - c) * f x) ^ 2 ≤ form₁ (fun x => -q / ‖x - c‖) f f
 have D (b r:ℝ):HasDerivAt (fun r=>rexp (-(b*r))) (-b*rexp (-(b*r))) r:=by
  simpa [mul_comm] using ((hasDerivAt_id r).const_mul (-b)).exp
 have W:=WeakDeriv.radial (g:=fun r=>rexp (-(b*r))) c Set.countable_empty (by fun_prop) (fun r _ _=>D b r) (by simpa only [one_div_mul_eq_div] using (show Weight (fun x:Space=>1/‖x-c‖) by fun_prop).mul_slow re.slow) (te.weight.const_mul _)
 --> W : ∀ (k : Fin 3), WeakDeriv (unit k) (fun x => rexp (-(b * ‖x - c‖)) / ‖x - c‖ * (x - c).ofLp k) fun x => rexp (-(b * ‖x - c‖)) / ‖x - c‖ + (-b * rexp (-(b * ‖x - c‖)) - rexp (-(b * ‖x - c‖)) / ‖x - c‖) * ((x - c).ofLp k / ‖x - c‖) ^ 2
 have t2:Test fun x=>u x*u x:=by fun_prop
 have J {k:Fin 3} {F G:Space→ℝ} (w:WeakDeriv (unit k) F G):Integrable (fun x=>F x*pd (unit k) (fun x=>u x*u x) x+G x*(u x*u x)) ∧ ∫x,(F x*pd (unit k) (fun x=>u x*u x) x+G x*(u x*u x))=0:=by
  have:=w.weight;have:=w.weight'
  --> this✝ : Weight F;  this : Weight G
  refine ⟨by fun_prop,?_⟩
  --> ⊢ ∫ (x : Space), F x * pd (unit k) (fun x => u x * u x) x + G x * (u x * u x) = 0
  rw [integral_add (by fun_prop) (by fun_prop),w.by_parts _ t2];/-> ⊢ (-∫ (x : Space), G x * (u x * u x)) + ∫ (a : Space), G a * (u a * u a) = 0 -/ ring
 have i1:=(integrable_finset_sum univ fun k _=>(J (W k)).1).const_mul (b/4)
 --> i1 : Integrable (fun x => b / 4 * ∑ i, (rexp (-(b * ‖x - c‖)) / ‖x - c‖ * (x - c).ofLp i * pd (unit i) (fun x => u x * u x) x + (rexp (-(b * ‖x - c‖)) / ‖x - c‖ + (-b * rexp (-(b * ‖x - c‖)) - rexp (-(b * ‖x - c‖)) / ‖x - c‖) * ((x - c).ofLp i / ‖x - c‖) ^ 2) * (u x * u x))) volume
 have i2:Integrable fun x=>∑k,pd (unit k) f x*pd (unit k) f x/2+ -q/‖x-c‖*(f x*f x):=by fun_prop
 have i3:Integrable fun x=>bohrLevel q 4*f x^2:=by fun_prop
 have K {A B C:Space→ℝ} (i:Integrable A) (j:Integrable B) (k:Integrable C) (e:∀x,x≠c→loc b q c u x=A x+B x-C x):Integrable (loc b q c u) ∧ ∫x,loc b q c u x=(∫x,A x)+(∫x,B x)-∫x,C x:=by
  have E:loc b q c u=ᵐ[volume] A+B-C:=(volume.ae_ne c).mono e
  exact ⟨((i.add j).sub k).congr E.symm,by rw [integral_congr_ae E,integral_sub' (i.add j) k,integral_add' i j]⟩
 obtain ⟨i,e⟩:=K i1 i2 i3 (fun x hx=>by
  --> x : Space;  hx : x ≠ c
  --> ⊢ loc b q c u x = b / 4 * ∑ i, (rexp (-(b * ‖x - c‖)) / ‖x - c‖ * (x - c).ofLp i * pd (unit i) (fun x => u x * u x) x + (rexp (-(b * ‖x - c‖)) / ‖x - c‖ + (-b * rexp (-(b * ‖x - c‖)) - rexp (-(b * ‖x - c‖)) / ‖x - c‖) * ((x - c).ofLp i / ‖x - c‖) ^ 2) * (u x * u x)) + (∑ k, pd (unit k) f x * pd (unit k) f x / 2 + -q / ‖x - c‖ * (f x * f x)) - bohrLevel q 4 * f x ^ 2
  have n:=sub_ne_zero.2 hx
  --> n : x - c ≠ 0
  have dn:DifferentiableAt ℝ (fun y:Space=>‖y-c‖) x:=(differentiableAt_id.sub_const c).norm ℝ n
  have du:DifferentiableAt ℝ u x:=hu.smooth.differentiable (by simp) x
  have de:DifferentiableAt ℝ (fun y:Space=>rexp (-(b/2*‖y-c‖))) x:=(dn.const_mul _).neg.exp
  have E:rexp (-(b*‖x-c‖))=rexp (-(b/2*‖x-c‖))^2:=by rw [sq,←exp_add];/-> ⊢ rexp (-(b * ‖x - c‖)) = rexp (-(b / 2 * ‖x - c‖) + -(b / 2 * ‖x - c‖)) -/ ring_nf
  have S:∑k,((x k-c k)/‖x-c‖)^2=1:=by
   simp only [div_pow,←sum_div];rw [div_eq_one_iff_eq (by positivity),EuclideanSpace.norm_sq_eq];/-> ⊢ ∑ i, (x.ofLp i - c.ofLp i) ^ 2 = ∑ i, ‖(x - c).ofLp i‖ ^ 2 -/ simp
  simp only [loc,f,pd_mul de du,pd_mul du du,pd_comp (f:=fun y:Space=>‖y-c‖) (D (b/2) _) dn,pd_norm _ hx,E,Fin.sum_univ_three,PiLp.sub_apply] at S ⊢
  --> S : ((x.ofLp 0 - c.ofLp 0) / ‖x - c‖) ^ 2 + ((x.ofLp 1 - c.ofLp 1) / ‖x - c‖) ^ 2 + ((x.ofLp 2 - c.ofLp 2) / ‖x - c‖) ^ 2 = 1
  --> ⊢ (long)
  linear_combination (rexp (-(b/2*‖x-c‖))^2*u x^2*(b^2/8+b/4/‖x-c‖))*S)
 --> i : Integrable (loc b q c u) volume
 refine ⟨i,?_⟩
 --> ⊢ 0 ≤ (∫ (x : Space), loc b q c u x) + ∑ s ∈ hydrogenShells 4, (bohrLevel q 4 - bohrLevel q (s.2.2 + s.1)) * (∫ (x : Space), hydrogenState q s (x - c) * rexp (-(b / 2 * ‖x - c‖)) * u x) ^ 2
 rw [e,integral_const_mul,integral_const_mul,integral_finset_sum _ fun k _=>(J (W k)).1,sum_eq_zero fun k _=>(J (W k)).2]
 --> ⊢ 0 ≤ ((b / 4 * 0 + ∫ (x : Space), ∑ k, pd (unit k) f x * pd (unit k) f x / 2 + -q / ‖x - c‖ * (f x * f x)) - bohrLevel q 4 * ∫ (a : Space), f a ^ 2) + …
 simp only [form₁,f,mul_assoc] at H ⊢
 linarith only [H]
end
end

-- Module L
def L.Facts : Prop :=
  (∀ «a» : ℕ, «a» < (97 : ℕ) → (((0 : ℝ) < (Numerics.«be» «a»)) ∧ (((0 : ℝ) < (Numerics.«vv» «a»)) ∧ (((0 : ℝ) < (Numerics.«cc» «a»)) ∧ (((0 : ℝ) < (Numerics.«ea» «a»)) ∧ (((0 : ℝ) < (Numerics.«de» «a»)) ∧ (((0 : ℝ) < (Numerics.«qq» «a»)) ∧ (((0 : ℝ) < (Numerics.«aa» «a»)) ∧ … (the rest restates the numerics in Lean)
section
open QM Numerics MeasureTheory Finset Real
noncomputable section
def ff (a:ℕ) (s:ℕ×ℤ×ℕ) (x:Space):=hydrogenState (qq a) s x*rexp (-(be a/2*‖x‖))
lemma fft {a s} (b:0<be a) (q:0<qq a) (h:s∈hydrogenShells 4):Trial (ff a s):=by
 have:=trial_hydrogenState q h
 --> this : Trial (hydrogenState (qq a) s)
 have:0<be a/2:=by positivity
 unfold ff;/-> ⊢ Trial fun x => hydrogenState (qq a) s x * rexp (-(be a / 2 * ‖x‖)) -/ fun_prop (disch:=assumption)
lemma ffn {a s} (b:0<be a) (q:0<qq a) (h:s∈hydrogenShells 4):∫x,ff a s (x-pos a)^2=nm a s.1 s.2.2:=by
 rw [integral_sub_right_eq_self (fun x=>ff a s x^2)]
 --> ⊢ ∫ (x : Space), ff a s x ^ 2 ∂volume = nm a s.1 s.2.2
 have t:=fft b q h
 --> t : Trial (ff a s)
 have I:Integrable fun x=>ff a s x*ff a s x:=by fun_prop
 let R:=fun r:ℝ=>∑i∈range (s.2.2+1),cf a s.1 s.2.2 i*r^(s.1+i)*rexp (-ka a s.1 s.2.2*r)*rexp (-(be a/2*r))
 have e (x):ff a s x=timesHarmonic R s.1 s.2.1 x:=by
  simp only [ff,hydrogenState,sturmian,timesHarmonic,radialSturmian,laguerre,R,sum_mul,mul_sum,cf,ka]
  refine sum_congr rfl fun i _=>?_
  --> i : ℕ;  x✝ : i ∈ range (s.2.2 + 1)  ⊢ (long)
  simp only [mul_pow];ring
 simp only [sq,e] at I ⊢
 --> I : Integrable (fun x => timesHarmonic R s.1 s.2.1 x * timesHarmonic R s.1 s.2.1 x) volume
 --> ⊢ ∫ (x : Space), timesHarmonic R s.1 s.2.1 x * timesHarmonic R s.1 s.2.1 x ∂volume = nm a s.1 s.2.2
 rw [integral_timesHarmonic_mul_timesHarmonic (Hydrogen.valid h) (Hydrogen.valid h) I]
 --> ⊢ (if s.1 = s.1 ∧ s.2.1 = s.2.1 then ∫ (r : ℝ) in Set.Ioi 0, r ^ 2 * (R r * R r) else 0) = nm a s.1 s.2.2
 have k:0<2*ka a s.1 s.2.2+be a:=by unfold ka;/-> ⊢ 0 < 2 * (qq a / (↑s.2.2 + ↑s.1 + 1)) + be a -/ positivity
 have E (r:ℝ):r^2*(R r*R r)=∑i∈range (s.2.2+1),∑j∈range (s.2.2+1),cf a s.1 s.2.2 i*cf a s.1 s.2.2 j*(r^(2*s.1+i+j+2)*rexp (-((2*ka a s.1 s.2.2+be a)*r))):=by
  unfold R;rw [sum_mul_sum];simp only [mul_sum]
  --> ⊢ ∑ x ∈ range (s.2.2 + 1), ∑ i ∈ range (s.2.2 + 1), r ^ 2 * (cf a s.1 s.2.2 x * r ^ (s.1 + x) * rexp (-ka a s.1 s.2.2 * r) * rexp (-(be a / 2 * r)) * (cf a s.1 s.2.2 i * r ^ (s.1 + i) * rexp (-ka a s.1 s.2.2 * r) * rexp (-(be a / 2 * r)))) = …
  refine sum_congr rfl fun i _=>sum_congr rfl fun j _=>?_
  --> i : ℕ;  x✝¹ : i ∈ range (s.2.2 + 1);  j : ℕ;  x✝ : j ∈ range (s.2.2 + 1)
  --> ⊢ r ^ 2 * (… * rexp (-(be a / 2 * r)) * (cf a s.1 s.2.2 j * r ^ (s.1 + j) * rexp (-ka a s.1 s.2.2 * r) * rexp (-(be a / 2 * r)))) = …
  generalize ka a s.1 s.2.2=z
  --> z : ℝ
  --> ⊢ r ^ 2 * (cf a s.1 s.2.2 i * r ^ (s.1 + i) * rexp (-z * r) * rexp (-(be a / 2 * r)) * (cf a s.1 s.2.2 j * r ^ (s.1 + j) * rexp (-z * r) * rexp (-(be a / 2 * r)))) = cf a s.1 s.2.2 i * cf a s.1 s.2.2 j * (r ^ (2 * s.1 + i + j + 2) * rexp (-((2 * z + be a) * r)))
  rw [show -((2*z+be a)*r)= -z*r+ -z*r+ -(be a/2*r)+ -(be a/2*r) by ring]
  --> ⊢ … = cf a s.1 s.2.2 i * cf a s.1 s.2.2 j * (r ^ (2 * s.1 + i + j + 2) * rexp (-z * r + -z * r + -(be a / 2 * r) + -(be a / 2 * r)))
  simp only [exp_add];/-> ⊢ … = cf a s.1 s.2.2 i * cf a s.1 s.2.2 j * (r ^ (2 * s.1 + i + j + 2) * (rexp (-z * r) * rexp (-z * r) * rexp (-(be a / 2 * r)) * rexp (-(be a / 2 * r)))) -/ ring
 simp only [and_self,if_true,E]
 --> ⊢ ∫ (r : ℝ) in Set.Ioi 0, ∑ i ∈ range (s.2.2 + 1), ∑ j ∈ range (s.2.2 + 1), cf a s.1 s.2.2 i * cf a s.1 s.2.2 j * (r ^ (2 * s.1 + i + j + 2) * rexp (-((2 * ka a s.1 s.2.2 + be a) * r))) = nm a s.1 s.2.2
 rw [integral_finset_sum _ fun _ _=>integrable_finset_sum _ fun _ _=>(gami _ k).const_mul _]
 --> ⊢ ∑ i ∈ range (s.2.2 + 1), ∫ (a_1 : ℝ) in Set.Ioi 0, ∑ i_1 ∈ range (s.2.2 + 1), cf a s.1 s.2.2 i * cf a s.1 s.2.2 i_1 * (a_1 ^ (2 * s.1 + i + i_1 + 2) * rexp (-((2 * ka a s.1 s.2.2 + be a) * a_1))) = nm a s.1 s.2.2
 refine sum_congr rfl fun i _=>?_
 --> i : ℕ;  x✝ : i ∈ range (s.2.2 + 1)
 --> ⊢ … = ∑ k ∈ range (s.2.2 + 1), cf a s.1 s.2.2 i * cf a s.1 s.2.2 k * (↑(2 * s.1 + i + k + 2).factorial / (2 * ka a s.1 s.2.2 + be a) ^ (2 * s.1 + i + k + 2 + 1))
 rw [integral_finset_sum _ fun _ _=>(gami _ k).const_mul _]
 --> ⊢ ∑ i_1 ∈ range (s.2.2 + 1), ∫ (a_1 : ℝ) in Set.Ioi 0, … = …
 simp only [integral_const_mul,gam _ k]
lemma cover {c:ℕ→ℝ} {e} (p:∀a∈range 97,0<be a ∧ 0<c a) (h:∀a<97,∀j<241,∑b∈range 97,c b*ch a b j≤e) (x:Space):∑b∈range 97,c b*rexp (-(be b*‖x-pos b‖))≤e:=by
 obtain ⟨a,ha,m⟩:=exists_min_image (range 97) (fun a=>‖x-pos a‖) ⟨0,by simp⟩
 --> a : ℕ;  ha : a ∈ range 97;  m : ∀ x' ∈ range 97, ‖x - pos a‖ ≤ ‖x - pos x'‖
 obtain ⟨j,hj,l,u⟩:=grid 240 (d:=40) (norm_nonneg (x-pos a)) (by norm_num)
 --> j : ℕ;  hj : j < 240 + 1;  l : ↑j / 40 ≤ ‖x - pos a‖;  u : j ≠ 240 → ‖x - pos a‖ ≤ (↑j + 1) / 40
 refine (sum_le_sum fun b hb=>?_).trans (h a (mem_range.1 ha) j hj)
 --> b : ℕ;  hb : b ∈ range 97  ⊢ c b * rexp (-(be b * ‖x - pos b‖)) ≤ c b * ch a b j
 obtain ⟨_,_⟩:=p b hb
 --> left✝ : 0 < be b;  right✝ : 0 < c b
 have L:=l.trans (m b hb)
 --> L : ↑j / 40 ≤ ‖x - pos b‖
 unfold ch;gcongr;split_ifs with k
 --> k : j = 240  ⊢ ↑j / 40 ≤ ‖x - pos b‖
 · exact L
 --> k : ¬j = 240  ⊢ max (↑j / 40) (ds a b - (↑j + 1) / 40) ≤ ‖x - pos b‖
 have T:=dist_triangle_left (pos a) (pos b) x
 --> T : dist (pos a) (pos b) ≤ dist x (pos a) + dist x (pos b)
 simp only [dist_eq_norm,dse] at T
 --> T : ds a b ≤ ‖x - pos a‖ + ‖x - pos b‖
 exact max_le L (by linarith [u k])
def va (a:ℕ) (x:Space):=Z a*softCoulomb (nu a) ‖x-pos a‖-Z a/‖x-pos a‖
def vt (x:Space):=∑a∈range 97,va a x
@[fun_prop] lemma vtw:Weight vt:=by unfold vt va;/-> ⊢ Weight fun x => ∑ a ∈ range 97, (Z a * softCoulomb (nu a) ‖x - pos a‖ - Z a / ‖x - pos a‖) -/ fun_prop
lemma vab (g:G.Facts) (h:L.Facts) {a x} (ha:a<97) (hx:x≠pos a): -va a x≤rexp (-(be a*‖x-pos a‖))*(aa a/‖x-pos a‖+ba a)+Z a*de a:=by
 have r0:=norm_pos_iff.2 (sub_ne_zero.2 hx)
 --> r0 : 0 < ‖x - pos a‖
 unfold va;generalize ‖x-pos a‖=r at *
 --> r : ℝ;  r0 : 0 < r
 --> ⊢ -(Z a * softCoulomb (nu a) r - Z a / r) ≤ rexp (-(be a * r)) * (aa a / r + ba a) + Z a * de a
 obtain ⟨_,_,_,_,_,_,_,_⟩:=h.1 a ha
 --> left✝⁶ : 0 < be a;  left✝⁵ : 0 < vv a;  left✝⁴ : 0 < cc a;  left✝³ : 0 < ea a;  left✝² : 0 < de a
 --> left✝¹ : 0 < qq a;  left✝ : 0 < aa a;  right✝ : 0 < ba a
 have z:=g.1 a ha
 --> z : 0 < Z a
 have n:0≤nu a:=by unfold nu;/-> ⊢ 0 ≤ 1 / √(gl 0 + vv a) -/ positivity
 obtain ⟨j,hj,l,u⟩:=grid 1600 (d:=200) r0.le (by norm_num)
 --> j : ℕ;  hj : j < 1600 + 1;  l : ↑j / 200 ≤ r;  u : j ≠ 1600 → r ≤ (↑j + 1) / 200
 have H:Z a*(1-Numerics.erf (nu a*r))≤rexp (-(be a*r))*(aa a+ba a*r)+Z a*de a*r:=by
  refine le_trans ?_ ((h.2.2.2.2.1 a ha j hj).trans ?_)
  --> ⊢ Z a * (1 - erf (nu a * r)) ≤ Z a * (1 - erf (nu a * (↑j / 200)))
  · gcongr;/-> ⊢ erf (nu a * (↑j / 200)) ≤ erf (nu a * r) -/ exact erfm (by positivity) (by gcongr)
  --> ⊢ (if j = 1600 then 0 else rexp (-(be a * ((↑j + 1) / 200)))) * (aa a + ba a * (↑j / 200)) + Z a * de a * (↑j / 200) ≤ …
  gcongr;split_ifs with k
  --> k : j = 1600  ⊢ 0 ≤ rexp (-(be a * r))
  · positivity
  --> k : ¬j = 1600  ⊢ rexp (-(be a * ((↑j + 1) / 200))) ≤ rexp (-(be a * r))
  have:=u k;/-> this : r ≤ (↑j + 1) / 200 -/ gcongr
 rw [softCoulomb_eq_erf _ r0.ne']
 --> ⊢ -(Z a * (erf (nu a * r) / r) - Z a / r) ≤ rexp (-(be a * r)) * (aa a / r + ba a) + Z a * de a
 generalize Numerics.erf (nu a*r)=A at *
 --> A : ℝ;  H : Z a * (1 - A) ≤ rexp (-(be a * r)) * (aa a + ba a * r) + Z a * de a * r
 --> ⊢ -(Z a * (A / r) - Z a / r) ≤ rexp (-(be a * r)) * (aa a / r + ba a) + Z a * de a
 generalize rexp (-(be a*r))=B at *
 --> B : ℝ;  H : Z a * (1 - A) ≤ B * (aa a + ba a * r) + Z a * de a * r
 --> ⊢ -(Z a * (A / r) - Z a / r) ≤ B * (aa a / r + ba a) + Z a * de a
 field_simp;/-> ⊢ -(Z a * (A - 1)) ≤ B * (aa a + r * ba a) + Z a * r * de a -/ linarith
def wt (a:ℕ) (s:ℕ×ℤ×ℕ):=cc a*(bohrLevel (qq a) 4-bohrLevel (qq a) (s.2.2+s.1))
lemma oneb (g:G.Facts) (h:L.Facts) (u) (hu:Test u):el 0*(∫x,u x^2)≤form₁ vt u u+∑p∈range 97×ˢhydrogenShells 4,wt p.1 p.2*(∫x,ff p.1 p.2 (x-pos p.1)*u x)^2:=by
 have P:=fun a ha=>h.1 a (mem_range.1 ha)
 --> P : ∀ a ∈ range 97, 0 < be a ∧ 0 < vv a ∧ 0 < cc a ∧ 0 < ea a ∧ 0 < de a ∧ 0 < qq a ∧ 0 < aa a ∧ 0 < ba a
 have A:=fun a ha=>atom (P a ha).1 (P a ha).2.2.2.2.2.1 (pos a) hu
 --> A : ∀ a ∈ range 97, Integrable (loc (be a) (qq a) (pos a) u) volume ∧ 0 ≤ (∫ (x : Space), loc (be a) (qq a) (pos a) u x) + ∑ s ∈ hydrogenShells 4, (bohrLevel (qq a) 4 - bohrLevel (qq a) (s.2.2 + s.1)) * (∫ (x : Space), hydrogenState (qq a) s (x - pos a) * rexp (-(be a / 2 * ‖x - pos a‖)) * u x) ^ 2
 have I:=fun a ha=>(A a ha).1.const_mul (cc a)
 --> I : ∀ a ∈ range 97, Integrable (fun x => cc a * loc (be a) (qq a) (pos a) u x) volume
 have B:=sum_nonneg fun a ha=>mul_nonneg (P a ha).2.2.1.le (A a ha).2
 --> B : 0 ≤ ∑ i ∈ range 97, cc i * ((∫ (x : Space), loc (be i) (qq i) (pos i) u x) + ∑ s ∈ hydrogenShells 4, (bohrLevel (qq i) 4 - bohrLevel (qq i) (s.2.2 + s.1)) * (∫ (x : Space), hydrogenState (qq i) s (x - pos i) * rexp (-(be i / 2 * ‖x - pos i‖)) * u x) ^ 2)
 have C:(∫x,∑a∈range 97,cc a*loc (be a) (qq a) (pos a) u x)≤form₁ vt u u-∫x,el 0*u x^2:=by
  rw [form₁,←integral_sub (by fun_prop) (by fun_prop)]
  --> ⊢ … ≤ ∫ (a : Space), ∑ k, pd (unit k) u a * pd (unit k) u a / 2 + vt a * (u a * u a) - el 0 * u a ^ 2
  refine integral_mono_ae (integrable_finset_sum _ I) (by fun_prop) ?_
  --> ⊢ (fun x => …) ≤ᵐ[volume] fun a => …
  filter_upwards [ae_all_iff.2 fun a=>volume.ae_ne (pos a)] with x hx
  --> x : Space;  hx : ∀ (i : ℕ), x ≠ pos i
  --> ⊢ … ≤ ∑ k, pd (unit k) u x * pd (unit k) u x / 2 + vt x * (u x * u x) - el 0 * u x ^ 2
  have c:=cover (fun a ha=>⟨(P a ha).1,(P a ha).2.2.1⟩) h.2.2.1 x
  --> c : ∑ b ∈ range 97, cc b * rexp (-(be b * ‖x - pos b‖)) ≤ 1
  have e:=cover (fun a ha=>⟨(P a ha).1,(P a ha).2.2.2.1⟩) h.2.2.2.1 x
  --> e : ∑ b ∈ range 97, ea b * rexp (-(be b * ‖x - pos b‖)) ≤ gl 1
  have t:0≤∑k,pd (unit k) u x*pd (unit k) u x/2:=sum_nonneg fun _ _=>div_nonneg (mul_self_nonneg _) zero_le_two
  unfold loc;generalize ∑k,pd (unit k) u x*pd (unit k) u x/2=T at *
  --> T : ℝ;  t : 0 ≤ T
  --> ⊢ ∑ a ∈ range 97, cc a * (rexp (-(be a * ‖x - pos a‖)) * (T + (-(qq a - be a / 2) / ‖x - pos a‖ - be a ^ 2 / 8 - bohrLevel (qq a) 4) * (u x * u x))) ≤ T + vt x * (u x * u x) - el 0 * u x ^ 2
  trans ∑a∈range 97,(cc a*rexp (-(be a*‖x-pos a‖))*T+(ea a*rexp (-(be a*‖x-pos a‖))+va a x+Z a*de a)*u x^2)
  --> ⊢ … ≤ ∑ a ∈ range 97, (cc a * rexp (-(be a * ‖x - pos a‖)) * T + (ea a * rexp (-(be a * ‖x - pos a‖)) + va a x + Z a * de a) * u x ^ 2)
  · refine sum_le_sum fun a ha=>?_
    --> a : ℕ;  ha : a ∈ range 97
    --> ⊢ cc a * (rexp (-(be a * ‖x - pos a‖)) * (T + (-(qq a - be a / 2) / ‖x - pos a‖ - be a ^ 2 / 8 - bohrLevel (qq a) 4) * (u x * u x))) ≤ cc a * rexp (-(be a * ‖x - pos a‖)) * T + (ea a * rexp (-(be a * ‖x - pos a‖)) + va a x + Z a * de a) * u x ^ 2
    have V:=vab g h (mem_range.1 ha) (hx a)
    --> V : -va a x ≤ rexp (-(be a * ‖x - pos a‖)) * (aa a / ‖x - pos a‖ + ba a) + Z a * de a
    unfold aa ba bo at V;unfold bohrLevel
    --> V : -va a x ≤ rexp (-(be a * ‖x - pos a‖)) * (cc a * (qq a - be a / 2) / ‖x - pos a‖ + (ea a + cc a * (be a ^ 2 / 8 + -(qq a / (↑4 + 1)) ^ 2 / 2))) + Z a * de a
    --> ⊢ cc a * (rexp (-(be a * ‖x - pos a‖)) * (T + (… - -(qq a / (↑4 + 1)) ^ 2 / 2) * (u x * u x))) ≤ …
    linear_combination u x^2*V
  --> ⊢ ∑ a ∈ range 97, (cc a * rexp (-(be a * ‖x - pos a‖)) * T + (ea a * rexp (-(be a * ‖x - pos a‖)) + va a x + Z a * de a) * u x ^ 2) ≤ …
  simp only [sum_add_distrib,←sum_mul,vt,el]
  --> ⊢ (∑ i ∈ range 97, cc i * rexp (-(be i * ‖x - pos i‖))) * T + (∑ x_1 ∈ range 97, ea x_1 * rexp (-(be x_1 * ‖x - pos x_1‖)) + ∑ x_1 ∈ range 97, va x_1 x + ∑ x ∈ range 97, Z x * de x) * u x ^ 2 ≤ T + (∑ x_1 ∈ range 97, va x_1 x) * (u x * u x) - (-gl 1 - ∑ x ∈ range 97, Z x * de x) * u x ^ 2
  linear_combination T*c+u x^2*e
 rw [integral_finset_sum _ I] at C
 --> C : ∑ i ∈ range 97, ∫ (a : Space), cc i * loc (be i) (qq i) (pos i) u a ≤ …
 simp only [integral_const_mul] at C
 --> C : ∑ x ∈ range 97, cc x * ∫ (a : Space), loc (be x) (qq x) (pos x) u a ≤ form₁ vt u u - el 0 * ∫ (a : Space), u a ^ 2
 simp only [sum_product,wt,ff,mul_add,sum_add_distrib,mul_sum,mul_assoc] at B ⊢
 --> B : 0 ≤ (∑ x ∈ range 97, cc x * ∫ (x_1 : Space), loc (be x) (qq x) (pos x) u x_1) + ∑ x ∈ range 97, ∑ i ∈ hydrogenShells 4, cc x * ((bohrLevel (qq x) 4 - bohrLevel (qq x) (i.2.2 + i.1)) * (∫ (x_1 : Space), hydrogenState (qq x) i (x_1 - pos x) * (rexp (-(be x / 2 * ‖x_1 - pos x‖)) * u x_1)) ^ 2)
 --> ⊢ el 0 * ∫ (x : Space), u x ^ 2 ≤ form₁ vt u u + ∑ x ∈ range 97, ∑ x_1 ∈ hydrogenShells 4, cc x * ((bohrLevel (qq x) 4 - bohrLevel (qq x) (x_1.2.2 + x_1.1)) * (∫ (x_2 : Space), hydrogenState (qq x) x_1 (x_2 - pos x) * (rexp (-(be x / 2 * ‖x_2 - pos x‖)) * u x_2)) ^ 2)
 linarith only [B,C]
lemma lower (g:G.Facts) (h:L.Facts):2*(156*el 0-tra 0)+cs 0≤ mol.groundEnergy:=by
 refine (Regular.le_groundEnergy_iff (regular_molecule _ _ _)).2 fun u hu pa=>?_
 --> u : (Fin 312 → Space) → ℝ;  hu : Test u;  pa : (molecule 312 156 (nucleiOf 97 Z X)).Allowed u
 --> ⊢ (2 * (156 * el 0 - tra 0) + cs 0) * ∫ (x : Fin 312 → Space), u x ^ 2 ≤ (molecule 312 156 (nucleiOf 97 Z X)).energy u
 have P:=fun a ha=>h.1 a (mem_range.1 ha)
 --> P : ∀ a ∈ range 97, 0 < be a ∧ 0 < vv a ∧ 0 < cc a ∧ 0 < ea a ∧ 0 < de a ∧ 0 < qq a ∧ 0 < aa a ∧ 0 < ba a
 have F:=fun s=>filling_squares s (by norm_num) pa hu vtw (fun p hp=>by
  --> s : ℕ;  p : ℕ × ℕ × ℤ × ℕ;  hp : p ∈ range 97 ×ˢ hydrogenShells 4
  --> ⊢ Rapid fun y => ff p.1 p.2 (y - pos p.1)
  obtain ⟨a,b⟩:=mem_product.1 hp
  --> a : p.1 ∈ range 97;  b : p.2 ∈ hydrogenShells 4
  have:=fft (P _ a).1 (P _ a).2.2.2.2.2.1 b
  --> this : Trial (ff p.1 p.2)
  exact Trial.rapid (by fun_prop)) (fun p hp=>by
  --> s : ℕ;  p : ℕ × ℕ × ℤ × ℕ;  hp : p ∈ range 97 ×ˢ hydrogenShells 4  ⊢ 0 ≤ wt p.1 p.2
  obtain ⟨a,b⟩:=mem_product.1 hp
  --> a : p.1 ∈ range 97;  b : p.2 ∈ hydrogenShells 4
  obtain ⟨_,_,c,_,_,q,_⟩:=P _ a
  --> left✝³ : 0 < be p.1;  left✝² : 0 < vv p.1;  c : 0 < cc p.1;  left✝¹ : 0 < ea p.1;  left✝ : 0 < de p.1
  --> q : 0 < qq p.1;  right✝ : 0 < aa p.1 ∧ 0 < ba p.1
  have:=(mem_filter.1 b).2.2.le
  --> this : p.2.2.2 + p.2.1 ≤ 4
  refine mul_nonneg c.le (sub_nonneg.2 ?_)
  --> ⊢ bohrLevel (qq p.1) (p.2.2.2 + p.2.1) ≤ bohrLevel (qq p.1) 4
  unfold bohrLevel;gcongr) (oneb g h)
 --> F : ∀ (s : ℕ), (↑(spinCount 312 156 s) * el 0 - ∑ a ∈ range 97 ×ˢ hydrogenShells 4, wt a.1 a.2 * ∫ (y : Space), ff a.1 a.2 (y - pos a.1) ^ 2) * ∫ (x : Config 312), u x ^ 2 ≤ ∑ i with spin 156 i = s, ((∫ (x : Config 312), gradSqOf i u x) / 2 + ∫ (x : Config 312), vt (x i) * u x ^ 2)
 have T:∑p∈range 97×ˢhydrogenShells 4,wt p.1 p.2*∫x,ff p.1 p.2 (x-pos p.1)^2=tra 0:=by
  rw [sum_product];refine sum_congr rfl fun a ha=>?_
  --> a : ℕ;  ha : a ∈ range 97
  --> ⊢ ∑ y ∈ hydrogenShells 4, wt (a, y).1 (a, y).2 * ∫ (x : Space), ff (a, y).1 (a, y).2 (x - pos (a, y).1) ^ 2 = ∑ l ∈ range 4, ∑ k ∈ range (2 * l + 1), ∑ j ∈ range (4 - l), cc a * (bo a 4 - bo a (j + l)) * nm a l j
  trans ∑s∈hydrogenShells 4,wt a s*nm a s.1 s.2.2
  --> ⊢ … = ∑ s ∈ hydrogenShells 4, wt a s * nm a s.1 s.2.2
  · exact sum_congr rfl fun s hs=>congrArg _ (ffn (P a ha).1 (P a ha).2.2.2.2.2.1 hs)
  --> ⊢ ∑ s ∈ hydrogenShells 4, wt a s * nm a s.1 s.2.2 = …
  rw [sum_hydrogenShells];/-> ⊢ ∑ l ∈ range 4, ∑ k ∈ range (2 * l + 1), ∑ j ∈ range (4 - l), wt a (l, ↑k - ↑l, j) * nm a (l, ↑k - ↑l, j).1 (l, ↑k - ↑l, j).2.2 = … -/ rfl
 have S:=add_spins (F 0) (F 1)
 --> S : ((↑(spinCount 312 156 0) * el 0 - ∑ a ∈ range 97 ×ˢ hydrogenShells 4, wt a.1 a.2 * ∫ (y : Space), ff a.1 a.2 (y - pos a.1) ^ 2) * ∫ (x : Config 312), u x ^ 2) + (↑(spinCount 312 156 1) * el 0 - ∑ a ∈ range 97 ×ˢ hydrogenShells 4, wt a.1 a.2 * ∫ (y : Space), ff a.1 a.2 (y - pos a.1) ^ 2) * ∫ (x : Config 312), u x ^ 2 ≤ ∑ i, ((∫ (x : Config 312), gradSqOf i u x) / 2 + ∫ (x : Config 312), vt (x i) * u x ^ 2)
 rw [T,show spinCount 312 156 0=156 from rfl,show spinCount 312 156 1=156 from rfl] at S
 --> S : ((↑156 * el 0 - tra 0) * ∫ (x : Config 312), u x ^ 2) + (↑156 * el 0 - tra 0) * ∫ (x : Config 312), u x ^ 2 ≤ …
 have V:(∫x,(∑i,(gradSqOf i u x/2+vt (x i)*u x^2)+cs 0*u x^2))≤ mol.energy u:=by
  refine integral_mono_ae (by fun_prop) (by simp only [kinetic_eq,mol,molecule];fun_prop) ?_
  --> ⊢ (fun x => …) ≤ᵐ[volume] fun x => kinetic mol.mass u x + mol.potential x * u x ^ 2
  have ne:∀ᵐx:Config 312,∀i j,i≠j→x i≠x j:=by
   filter_upwards [ae_distinct (N:=312)] with x hx i j h using hx i j h
  filter_upwards [ne] with x hx
  --> x : Config 312;  hx : ∀ (i j : Fin 312), i ≠ j → x i ≠ x j
  --> ⊢ ∑ i, (gradSqOf i u x / 2 + vt (x i) * u x ^ 2) + cs 0 * u x ^ 2 ≤ kinetic mol.mass u x + mol.potential x * u x ^ 2
  have O:=(onsager_clouds x (w:=fun _=>gl 0) (fun _=>h.2.1) (range 97) Z pos (fun a ha=>(P a ha).2.1)).trans (sum_le_sum fun i _=>sum_le_sum fun j hj=>softCoulomb_le _ (norm_pos_iff.2 (sub_ne_zero.2 (hx i j (mem_Iio.1 hj).ne'))))
  --> O : ∑ i, (∑ a ∈ range 97, Z a * softCoulomb (1 / √(gl 0 + vv a)) ‖x i - pos a‖ - 1 / √(2 * π * gl 0)) - (∑ a ∈ range 97, ∑ b ∈ range 97, Z a * softCoulomb (1 / √(vv a + vv b)) ‖pos a - pos b‖ * Z b) / 2 ≤ ∑ i, ∑ i_1 < i, 1 / ‖x i - x i_1‖
  simp only [dse,softCoulomb_eq_boys _ (ds _ _)] at O
  --> O : … - (∑ x ∈ range 97, ∑ x_1 ∈ range 97, Z x * (2 * (1 / √(vv x + vv x_1)) / √π * boys 0 ((1 / √(vv x + vv x_1)) ^ 2 * ds x x_1 ^ 2)) * Z x_1) / 2 ≤ ∑ i, ∑ i_1 < i, 1 / ‖x i - x i_1‖
  simp only [kinetic_eq,mol,molecule,nre,coulomb,sum_nucleiOf,vt,va,nu,cs,mu,pos,sum_add_distrib,←sum_mul,sum_sub_distrib,sum_const,card_univ,Fintype.card_fin,nsmul_eq_mul,mul_one,Pi.one_apply] at O ⊢
  --> O : ∑ x_1, ∑ a ∈ range 97, Z a * softCoulomb (1 / √(gl 0 + vv a)) ‖x x_1 - !₂[X a 0, X a 1, X a 2]‖ - ↑312 * (1 / √(2 * π * gl 0)) - … ≤ ∑ i, ∑ i_1 < i, 1 / ‖x i - x i_1‖
  --> ⊢ (long)
  linear_combination u x^2*O
 rw [integral_add (by fun_prop) (by fun_prop),integral_finset_sum _ (fun _ _=>by fun_prop),integral_const_mul,sum_congr rfl fun i _=>integral_add (by fun_prop) (by fun_prop)] at V
 --> V : ∑ i, (∫ (a : Config 312), gradSqOf i u a / 2 ∂volume + ∫ (a : Config 312), vt (a i) * u a ^ 2 ∂volume) + cs 0 * ∫ (a : Config 312), u a ^ 2 ≤ mol.energy u
 simp only [integral_div] at V
 --> V : ∑ x, ((∫ (a : Config 312), gradSqOf x u a ∂volume) / 2 + ∫ (a : Config 312), vt (a x) * u a ^ 2 ∂volume) + cs 0 * ∫ (a : Config 312), u a ^ 2 ≤ mol.energy u
 linear_combination S+V
end
end

-- Module U
def U.Facts : Prop :=
  (∀ «p» : ℕ, «p» < (260 : ℕ) → ((0.25 : ℝ) < (Numerics.«bas» «p» (0 : ℕ)))) ∧
  (∀ «i» : ℕ, «i» < (156 : ℕ) → ((0 : ℝ) < (Numerics.«ww» «i» «i»))) ∧
  (((((Numerics.«nr» (0 : ℕ)) + (∑ «p» ∈ Finset.range (260 : ℕ), (∑ «q» ∈ Finset.range (260 : ℕ), (((Numerics.«pp» «p» «q») + (Numerics.«pp» «p» «q»)) * (Numerics.«hh» «p» «q»))))) + ((∑ «p» ∈ Finset.range (260 : ℕ), (∑ «q» ∈ Finset.range (260 : ℕ), (Numerics.«rowb» «p» «q»))) * (Real.pi ^ (2 : ℕ))))) < (-(1757 : ℝ))) ∧
  (∀ «p» : ℕ, «p» < (260 : ℕ) → (∀ «q» : ℕ, «q» < (260 : ℕ) → ((|(Numerics.«pp» «p» «q»)|) ≤ ((Numerics.«mm» «p») * (Numerics.«mm» «q»))))) ∧
  True
section
open QM Numerics MeasureTheory Finset Real
noncomputable section
def bf (p:ℕ) := gto (bas p 0) !₂[bas p 1,bas p 2,bas p 3] 0
lemma hz (p:ℝ) (x:Space):hermiteCoulomb 0 p ![0,0,0] x=boys 0 (p*(x 0^2+x 1^2+x 2^2)):=by
 simp [hermiteCoulomb_eq,qm_hermite_coulomb]
 rw [qm_boys_down]
 simp [qm_gauss_coefficient]
lemma rowl {p q} {f:ℕ→ℕ→ℝ} (h:∀r∈range 260,∀s∈range 260,f r s≤ min (tt p q r s) (12*wg p q*wg r s)*π^2):∑r∈range 260,∑s∈range 260,f r s≤ rowb p q*π^2:=by
 unfold rowb ws
 --> ⊢ … ≤ (if wg p q < 1e-7 then 12 * wg p q * ∑ r ∈ range 260, ∑ s ∈ range 260, wg r s else ∑ r ∈ range 260, ∑ s ∈ range 260, tt p q r s) * π ^ 2
 split_ifs <;> simp only [mul_sum,sum_mul] <;> refine sum_le_sum fun r hr=>sum_le_sum fun s hs=>(h r hr s hs).trans (mul_le_mul_of_nonneg_right (by simp) (sq_nonneg _))
lemma upper (h:U.Facts):mol.groundEnergy < -1757 := by
 obtain ⟨h1,h2,h3⟩:=h
 --> h1 : ∀ p < 260, 0.25 < bas p 0;  h2 : ∀ i < 156, 0 < ww i i
 --> h3 : nr 0 + ∑ p ∈ range 260, ∑ q ∈ range 260, (pp p q + pp p q) * hh p q + (∑ p ∈ range 260, ∑ q ∈ range 260, rowb p q) * π ^ 2 < -1757 ∧ (∀ p < 260, ∀ q < 260, |pp p q| ≤ mm p * mm q) ∧ True
 have ge : ∀p<260,1/4<bas p 0 := fun p hp=>by have:=h1 p (by simpa using hp);/-> p : ℕ;  hp : p < 260;  this : 0.25 < bas p 0  ⊢ 1 / 4 < bas p 0 -/ linarith
 have po : ∀p<260,0<bas p 0 := fun p hp=>by linarith [ge p hp]
 have hb : ∀p<260,Trial (bf p) := fun p hp=>by have:=po p hp;unfold bf;/-> p : ℕ;  hp : p < 260;  this : 0 < bas p 0  ⊢ Trial (gto (bas p 0) !₂[bas p 1, bas p 2, bas p 3] 0) -/ fun_prop
 have o:=orbitals_of_gramSchmidt (n:=156) (U:=uu) hb ov co ww (fun p hp q hq=>by
  --> p : ℕ;  hp : p < 260;  q : ℕ;  hq : q < 260  ⊢ ∫ (y : Space), bf p y * bf q y = ov p q
  unfold bf;rw [gto_overlap (add_pos (po p hp) (po q hq))];/-> ⊢ ∏ k, qm_overlap (bas p 0) (!₂[bas p 1, bas p 2, bas p 3].ofLp k) (0 k) (bas q 0) (!₂[bas q 1, bas q 2, bas q 3].ofLp k) (0 k) = ov p q -/ simp [ov,Fin.prod_univ_three,prod_range_succ])
  (fun j _ i _=>by rw [ww];simp only [sc,Finset.sum_range]) (fun i p=>by rw [uu];try simp only [Finset.sum_range]) (fun i hi=>h2 i (by simpa using hi))
 --> o : Orbitals 156 (combine 260 bf uu)
 have N:156+156=312:=rfl
 obtain ⟨t,pa,n⟩:=occupy_spec o o N
 --> t : Trial (occupy 312 156 (combine 260 bf uu) (combine 260 bf uu))
 --> pa : Pauli 156 (occupy 312 156 (combine 260 bf uu) (combine 260 bf uu))
 --> n : ∫ (x : Config 312), occupy 312 156 (combine 260 bf uu) (combine 260 bf uu) x ^ 2 = 1
 apply (regular_molecule _ _ _).groundEnergy_lt ((smoothable_pauli 156).admits t pa)
 --> ⊢ (molecule 312 156 (nucleiOf 97 Z X)).energy (occupy 312 156 (combine 260 bf uu) (combine 260 bf uu)) < -1757 * ∫ (x : Config 312), occupy 312 156 (combine 260 bf uu) (combine 260 bf uu) x ^ 2
 rw [n,mul_one,←form_self,(elements_molecule _ _ _).density (P:=pp) (Q:=pp) hb o o N (fun _ _=>rfl) (fun _ _=>rfl),nre]
 --> ⊢ nr 0 + ∑ p ∈ range 260, ∑ q ∈ range 260, (pp p q + pp p q) * form₁ (fun y => -(List.map (fun n => n.1 / ‖y - n.2‖) (nucleiOf 97 Z X)).sum) (bf p) (bf q) + (∑ p ∈ range 260, ∑ q ∈ range 260, ∑ r ∈ range 260, ∑ s ∈ range 260, ((pp p q + pp p q) * (pp r s + pp r s) - pp p s * pp q r - pp p s * pp q r) * ∫ (y : Space) (z : Space), (bf p * bf q) y * (bf r * bf s) z / ‖y - z‖) / 2 < -1757
 refine lt_of_le_of_lt (add_le_add (add_le_add le_rfl (le_of_eq ?_)) ?_) h3.1
 --> ⊢ … = ∑ p ∈ range 260, ∑ q ∈ range 260, (pp p q + pp p q) * hh p q
 · refine sum_congr rfl fun p hp=>sum_congr rfl fun q hq=>congrArg _ ?_
   --> p : ℕ;  hp : p ∈ range 260;  q : ℕ;  hq : q ∈ range 260
   --> ⊢ form₁ (fun y => -(List.map (fun n => n.1 / ‖y - n.2‖) (nucleiOf 97 Z X)).sum) (bf p) (bf q) = hh p q
   rw [mem_range] at hp hq
   --> hp : p < 260;  hq : q < 260
   have a:=hb p hp;have b:=hb q hq;have c:=add_pos (po p hp) (po q hq)
   --> a : Trial (bf p);  b : Trial (bf q);  c : 0 < bas p 0 + bas q 0
   simp only [sum_nucleiOf]
   --> ⊢ form₁ (fun y => -∑ x ∈ range 97, Z x / ‖y - !₂[X x 0, X x 1, X x 2]‖) (bf p) (bf q) = hh p q
   rw [form₁_eq (by fun_prop) a b,hh,sub_eq_add_neg]
   refine congrArg₂ _ ?_ ?_
   --> ⊢ ∑ k, (∫ (x : Space), pd (unit k) (bf p) x * pd (unit k) (bf q) x) / 2 = ∑ k ∈ range 3, (∏ j ∈ range 3, if j = k then qm_slopes (bas p 0) (bas p (j + 1)) 0 (bas q 0) (bas q (j + 1)) 0 else qm_overlap (bas p 0) (bas p (j + 1)) 0 (bas q 0) (bas q (j + 1)) 0) / 2
   · unfold bf;simp only [gto_slopes c];/-> ⊢ ∑ x, (∏ x_1, if x_1 = x then qm_slopes (bas p 0) (![bas p 1, bas p 2, bas p 3] x_1) (0 x_1) (bas q 0) (![bas q 1, bas q 2, bas q 3] x_1) (0 x_1) else qm_overlap (bas p 0) (![bas p 1, bas p 2, bas p 3] x_1) (0 x_1) (bas q 0) (![bas q 1, bas q 2, bas q 3] x_1) (0 x_1)) / 2 = … -/ simp [Fin.sum_univ_three,Fin.prod_univ_three,sum_range_succ,prod_range_succ]
   --> ⊢ ∫ (x : Space), (-∑ x_1 ∈ range 97, Z x_1 / ‖x - !₂[X x_1 0, X x_1 1, X x_1 2]‖) * (bf p x * bf q x) = -∑ a ∈ range 97, Z a * (2 * π / ee p q * kk p q * boys 0 (ee p q * ∑ k ∈ range 3, (cen p q k - X a k) ^ 2))
   simp only [neg_mul,integral_neg,sum_mul]
   --> ⊢ -∫ (a : Space), ∑ i ∈ range 97, Z i / ‖a - !₂[X i 0, X i 1, X i 2]‖ * (bf p a * bf q a) = …
   rw [integral_finset_sum _ (fun _ _=>by fun_prop)]
   --> ⊢ -∑ i ∈ range 97, ∫ (a : Space), … = …
   refine congrArg _ (sum_congr rfl fun k _=>?_)
   --> k : ℕ;  x✝ : k ∈ range 97
   --> ⊢ ∫ (a : Space), Z k / ‖a - !₂[X k 0, X k 1, X k 2]‖ * (bf p a * bf q a) = Z k * (2 * π / ee p q * kk p q * boys 0 (ee p q * ∑ k_1 ∈ range 3, (cen p q k_1 - X k k_1) ^ 2))
   simp only [div_eq_mul_one_div (Z k),mul_assoc (Z k),integral_const_mul,bf]
   --> ⊢ Z k * ∫ (a : Space), 1 / ‖a - !₂[X k 0, X k 1, X k 2]‖ * (gto (bas p 0) !₂[bas p 1, bas p 2, bas p 3] 0 a * gto (bas q 0) !₂[bas q 1, bas q 2, bas q 3] 0 a) = …
   rw [gto_coulomb c];congr 1
   --> ⊢ (2 * π / (bas p 0 + bas q 0) * hermiteSum (bas p 0) !₂[bas p 1, bas p 2, bas p 3] 0 (bas q 0) !₂[bas q 1, bas q 2, bas q 3] 0 fun t => hermiteCoulomb 0 (bas p 0 + bas q 0) t (productCentre (bas p 0) !₂[bas p 1, bas p 2, bas p 3] (bas q 0) !₂[bas q 1, bas q 2, bas q 3] - !₂[X k 0, X k 1, X k 2])) = 2 * π / ee p q * kk p q * …
   simp [hermiteSum,hz,productCentre,kk,cen,ee,sum_range_succ,prod_range_succ,-mul_eq_mul_left_iff,-mul_eq_mul_right_iff]
   ring_nf
 --> ⊢ … ≤ (∑ p ∈ range 260, ∑ q ∈ range 260, rowb p q) * π ^ 2
 · simp only [sum_div,sum_mul]
   --> ⊢ ∑ x ∈ range 260, ∑ x_1 ∈ range 260, ∑ x_2 ∈ range 260, ∑ i ∈ range 260, (((pp x x_1 + pp x x_1) * (pp x_2 i + pp x_2 i) - pp x i * pp x_1 x_2 - pp x i * pp x_1 x_2) * ∫ (y : Space) (z : Space), (bf x * bf x_1) y * (bf x_2 * bf i) z / ‖y - z‖) / 2 ≤ ∑ x ∈ range 260, ∑ i ∈ range 260, rowb x i * π ^ 2
   refine sum_le_sum fun p hp=>sum_le_sum fun q hq=>rowl fun r hr s hs=>?_
   --> p : ℕ;  hp : p ∈ range 260;  q : ℕ;  hq : q ∈ range 260;  r : ℕ;  hr : r ∈ range 260;  s : ℕ
   --> hs : s ∈ range 260
   --> ⊢ (((pp p q + pp p q) * (pp r s + pp r s) - pp p s * pp q r - pp p s * pp q r) * ∫ (y : Space) (z : Space), (bf p * bf q) y * (bf r * bf s) z / ‖y - z‖) / 2 ≤ min (tt p q r s) (12 * wg p q * wg r s) * π ^ 2
   rw [mem_range] at hp hq hr hs
   --> hp : p < 260;  hq : q < 260;  hr : r < 260;  hs : s < 260
   have b0:0≤bb p q r s:=mul_nonneg (sqrt_nonneg _) (boys_nonneg _ _)
   have b1:bb p q r s≤2*1:=by
    have a:1/2<ee p q:=by unfold ee;/-> ⊢ 1 / 2 < bas p 0 + bas q 0 -/ linarith [ge p hp,ge q hq]
    have b:1/2<ee r s:=by unfold ee;/-> ⊢ 1 / 2 < bas r 0 + bas s 0 -/ linarith [ge r hr,ge s hs]
    refine mul_le_mul ?_ ((boys_antitone 0 (a:=0) (by positivity)).trans (by simp [boys])) (boys_nonneg _ _) (by norm_num)
    --> ⊢ √(π / (ee p q + ee r s)) ≤ 2
    rw [sqrt_le_left (by norm_num),div_le_iff₀ (by positivity)];/-> ⊢ π ≤ 2 ^ 2 * (ee p q + ee r s) -/ linarith [pi_le_four]
   trans dd p q r s*ke p q*ke r s*bb p q r s*π^2
   --> ⊢ … ≤ dd p q r s * ke p q * ke r s * bb p q r s * π ^ 2
   · apply le_of_eq
     --> ⊢ (((pp p q + pp p q) * (pp r s + pp r s) - pp p s * pp q r - pp p s * pp q r) * ∫ (y : Space) (z : Space), (bf p * bf q) y * (bf r * bf s) z / ‖y - z‖) / 2 = dd p q r s * ke p q * ke r s * bb p q r s * π ^ 2
     simp only [Pi.mul_apply,bf]
     --> ⊢ (… * ∫ (y : Space) (z : Space), gto (bas p 0) !₂[bas p 1, bas p 2, bas p 3] 0 y * gto (bas q 0) !₂[bas q 1, bas q 2, bas q 3] 0 y * (gto (bas r 0) !₂[bas r 1, bas r 2, bas r 3] 0 z * gto (bas s 0) !₂[bas s 1, bas s 2, bas s 3] 0 z) / ‖y - z‖) / 2 = …
     rw [gto_repulsion (add_pos (po p hp) (po q hq)) (add_pos (po r hr) (po s hs))]
     simp [dd,ke,bb,hermiteSum,hz,productCentre,kk,cen,ee,sum_range_succ,prod_range_succ,-mul_eq_mul_left_iff,-mul_eq_mul_right_iff]
     generalize bas p 0+bas q 0=A
     --> A : ℝ  ⊢ (long)
     generalize bas r 0+bas s 0=B
     --> B : ℝ  ⊢ (long)
     ring_nf
   --> ⊢ dd p q r s * ke p q * ke r s * bb p q r s * π ^ 2 ≤ min (tt p q r s) (12 * wg p q * wg r s) * π ^ 2
   refine mul_le_mul_of_nonneg_right ?_ (sq_nonneg _)
   --> ⊢ dd p q r s * ke p q * ke r s * bb p q r s ≤ min (tt p q r s) (12 * wg p q * wg r s)
   have K:dd p q r s*ke p q*ke r s*bb p q r s≤12*wg p q*wg r s:=by
    have M {a b c d:ℝ} (x:|a|≤ b) (y:|c|≤ d):|a*c|≤ b*d:=by
     rw [abs_mul];/-> ⊢ |a| * |c| ≤ b * d -/ exact mul_le_mul x y (abs_nonneg _) ((abs_nonneg _).trans x)
    have a:=abs_le.1 (M (h3.2.1 p hp q hq) (h3.2.1 r hr s hs))
    --> a : -(mm p * mm q * (mm r * mm s)) ≤ pp p q * pp r s ∧ pp p q * pp r s ≤ mm p * mm q * (mm r * mm s)
    have b:=abs_le.1 (M (h3.2.1 p hp s hs) (h3.2.1 q hq r hr))
    --> b : -(mm p * mm s * (mm q * mm r)) ≤ pp p s * pp q r ∧ pp p s * pp q r ≤ mm p * mm s * (mm q * mm r)
    have c:|dd p q r s|≤6*mm p*mm q*mm r*mm s:=by
     rw [abs_le,dd];/-> ⊢ -(6 * mm p * mm q * mm r * mm s) ≤ 4 * pp p q * pp r s - 2 * pp p s * pp q r ∧ 4 * pp p q * pp r s - 2 * pp p s * pp q r ≤ 6 * mm p * mm q * mm r * mm s -/ constructor <;> linarith only [a.1,a.2,b.1,b.2]
    have d:=M (M (M c (le_refl |ke p q|)) (le_refl |ke r s|)) ((abs_of_nonneg b0).trans_le b1)
    --> d : |dd p q r s * ke p q * ke r s * bb p q r s| ≤ 6 * mm p * mm q * mm r * mm s * |ke p q| * |ke r s| * (2 * 1)
    unfold wg;/-> ⊢ dd p q r s * ke p q * ke r s * bb p q r s ≤ 12 * (mm p * mm q * |ke p q|) * (mm r * mm s * |ke r s|) -/ linarith only [(abs_le.1 d).2]
   refine le_min ?_ K
   --> ⊢ dd p q r s * ke p q * ke r s * bb p q r s ≤ tt p q r s
   unfold tt;split_ifs
   --> h✝ : wg r s < tg p q  ⊢ dd p q r s * ke p q * ke r s * bb p q r s ≤ 12 * wg p q * wg r s
   · exact K
   --> h✝ : ¬wg r s < tg p q
   --> ⊢ dd p q r s * ke p q * ke r s * bb p q r s ≤ dd p q r s * ke p q * ke r s * bb p q r s
   rfl
end
end

-- Module Main
theorem Facts.G (h : _root_.Facts) : G.Facts :=
  ⟨h.1, trivial⟩
theorem Facts.L (h : _root_.Facts) : L.Facts :=
  ⟨h.2.1, h.2.2.1, h.2.2.2.1, h.2.2.2.2.1, h.2.2.2.2.2.1, h.2.2.2.2.2.2.1, trivial⟩
theorem Facts.U (h : _root_.Facts) : U.Facts :=
  ⟨h.2.2.2.2.2.2.2.1, h.2.2.2.2.2.2.2.2.1, h.2.2.2.2.2.2.2.2.2.1, h.2.2.2.2.2.2.2.2.2.2.1, trivial⟩
section
theorem main : Facts → Claim (-4209) ∧ ¬Claim (-1757) :=
 fun h=>⟨le_trans h.L.2.2.2.2.2.1 (lower h.G h.L),not_le.2 (upper h.U)⟩
end
```
